# Li₂NH₂⁺: indirect repulsion: bounds proved in Lean

## Problem

I want rigorous lower and upper bounds on the indirect, or exchange-correlation, part of the electrons' repulsion in the ground state of the ion Li₂NH₂⁺ (SMILES [Li][NH2+][Li]). That is the mean of 1/rᵢⱼ summed over the pairs of electrons, less ½ ∫∫ ρ(r) ρ(r′)/|r − r′|, where ρ is the electron density, in hartree. The Hamiltonian is the nonrelativistic Coulomb one, with fixed point nuclei, whose positions the Lean file below gives in bohr. If the lowest level is degenerate, I want the least value over its real wave functions.

## Result

The exact value is between -1714.6 and 627.91.

## The claim in Lean 4

```lean
import Mathlib

open MeasureTheory

abbrev Space := EuclideanSpace ℝ (Fin 3)

/-- `N` quantum particles: their masses, their potential energy, and a condition on their wave function. -/
structure Particles (N : ℕ) where
  mass : Fin N → ℝ
  potential : (Fin N → Space) → ℝ
  Allowed : ((Fin N → Space) → ℝ) → Prop

def Particles.IsState {N : ℕ} (S : Particles N) (ψ : (Fin N → Space) → ℝ) : Prop :=
  ContDiff ℝ (⊤ : ℕ∞) ψ ∧ HasCompactSupport ψ ∧ S.Allowed ψ ∧ ∫ x, ψ x ^ 2 = 1

noncomputable def kinetic {N : ℕ} (mass : Fin N → ℝ) (ψ : (Fin N → Space) → ℝ)
    (x : Fin N → Space) : ℝ :=
  ∑ i, ∑ k, fderiv ℝ ψ x (Pi.single i (EuclideanSpace.single k 1)) ^ 2 / (2 * mass i)

noncomputable def Particles.energy {N : ℕ} (S : Particles N) (ψ : (Fin N → Space) → ℝ) : ℝ :=
  ∫ x, (kinetic S.mass ψ x + S.potential x * ψ x ^ 2)

noncomputable def Particles.groundEnergy {N : ℕ} (S : Particles N) : ℝ :=
  sInf (S.energy '' {ψ | S.IsState ψ})

/-- The Pauli principle for electrons, of which the first `up` have spin up and the rest spin down. -/
def Pauli {N : ℕ} (up : ℕ) (ψ : (Fin N → Space) → ℝ) : Prop :=
  ∀ i j : Fin N, i ≠ j → (i.val < up ↔ j.val < up) → ∀ x, ψ (x ∘ Equiv.swap i j) = -ψ x

/-- The Coulomb energy of electrons at `x`, among nuclei given as (charge, position). -/
noncomputable def coulomb {N : ℕ} (nuclei : List (ℝ × Space)) (x : Fin N → Space) : ℝ :=
  ∑ i, ((∑ j ∈ Finset.Iio i, 1 / ‖x i - x j‖) - (nuclei.map fun n => n.1 / ‖x i - n.2‖).sum)

/-- The Coulomb repulsion of the nuclei, with each pair counted once. -/
noncomputable def nuclearRepulsion : List (ℝ × Space) → ℝ
  | [] => 0
  | n :: rest => (rest.map fun m => n.1 * m.1 / ‖n.2 - m.2‖).sum + nuclearRepulsion rest

/-- `N` electrons, `up` of them with spin up, among fixed nuclei. -/
noncomputable def molecule (N up : ℕ) (nuclei : List (ℝ × Space)) : Particles N where
  mass _ := 1
  potential x := coulomb nuclei x + nuclearRepulsion nuclei
  Allowed := Pauli up

/-- The same particles, with a further condition on their wave function. -/
def Particles.restrict {N : ℕ} (S : Particles N) (P : ((Fin N → Space) → ℝ) → Prop) : Particles N :=
  { S with Allowed := fun ψ => S.Allowed ψ ∧ P ψ }

/-- The same particles, with `V` added to their potential energy. -/
def Particles.perturb {N : ℕ} (S : Particles N) (V : (Fin N → Space) → ℝ) : Particles N :=
  { S with potential := fun x => S.potential x + V x }

/-- The energy levels, by the min-max principle. They are counted from 0, with multiplicity. -/
noncomputable def Particles.level {N : ℕ} (S : Particles N) (k : ℕ) : ℝ :=
  sInf {E | ∃ ψ : Fin (k + 1) → (Fin N → Space) → ℝ, ∀ c : Fin (k + 1) → ℝ, ∑ a, c a ^ 2 = 1 →
    S.IsState (∑ a, c a • ψ a) ∧ S.energy (∑ a, c a • ψ a) ≤ E}

noncomputable def mean {N : ℕ} (f ψ : (Fin N → Space) → ℝ) : ℝ :=
  ∫ x, f x * ψ x ^ 2

/-- The value of `A` in the ground state, or its least value if there are several: the lower limit of
`A ψ` as the energy of `ψ` tends to the lowest. -/
noncomputable def Particles.groundValue {N : ℕ} (S : Particles N) (A : ((Fin N → Space) → ℝ) → ℝ) : ℝ :=
  sSup {a | ∃ ε > 0, ∀ ψ, S.IsState ψ → S.energy ψ ≤ S.groundEnergy + ε → a ≤ A ψ}

/-- The sum of `g` of the distance over the pairs of electrons, with each pair counted once. -/
noncomputable def pairSum {N : ℕ} (g : ℝ → ℝ) (x : Fin N → Space) : ℝ :=
  ∑ i, ∑ j ∈ Finset.Iio i, g ‖x i - x j‖

/-- The classical repulsion of the electron density with itself, ½ ∫∫ ρ(r) ρ(r') / |r - r'|. -/
noncomputable def directEnergy {N : ℕ} (ψ : (Fin N → Space) → ℝ) : ℝ :=
  mean (fun x => mean (fun y => ∑ i, ∑ j, 1 / ‖x i - y j‖) ψ) ψ / 2

noncomputable def nuclei : List (ℝ × Space) :=
  [(3, !₂[-3.233, 0, -1.085]), (7, !₂[0, 0, 0.451]), (3, !₂[3.233, 0, -1.085]),
   (1, !₂[0, 1.513, 1.675]), (1, !₂[0, -1.513, 1.675])]

noncomputable def quantity : ℝ :=
  (molecule 14 7 nuclei).groundValue fun ψ => mean (pairSum fun r => 1 / r) ψ - directEnergy ψ

def Claim (bound : ℝ) : Prop :=
  bound ≤ quantity
```

No numerical facts are assumed, so `Facts` below is just `True`.

## Proof

Comments that start with `-->` or `/->` are Lean's own output: what is new in the first goal and its hypotheses before the next tactic, apart from very long entries. In them, … is a subterm that hasn't changed since that goal or hypothesis was last shown.

```lean
noncomputable section
open Filter Topology Real
abbrev X := Fin 14 → Space
def ee (i : Fin 14) (k : Fin 3) : X := Pi.single i (EuclideanSpace.single k 1)
def D (f : X → ℝ) (v x : X) := fderiv ℝ f x v
abbrev Sm (f : X → ℝ) := ContDiff ℝ (⊤:ℕ∞) f
structure Go (f : X → ℝ) : Prop where
 s : Sm f
 c : HasCompactSupport f
variable {f g : X → ℝ}
lemma ld (h : Sm f) (v x : X) : HasDerivAt (fun t:ℝ => f (x+t•v)) (D f v x) 0 :=
 (h.differentiable (by simp) x).hasFDerivAt.hasLineDerivAt v
lemma dc (h : Sm f) (v) : Continuous (D f v) :=
 (h.continuous_fderiv (by simp)).clm_apply continuous_const
lemma dm (h : Sm f) (k : Sm g) (v x) : D (fun x => f x*g x) v x = D f v x*g x+f x*D g v x := by
 simpa using (ld (h.mul k) v x).unique ((ld h v x).mul (ld k v x))
lemma Go.i (h : Go f) (k : Continuous g) : Integrable fun x => g x*f x :=
 (k.mul h.s.continuous).integrable_of_hasCompactSupport h.c.mul_left
lemma Go.w (h : Go f) (k : Continuous g) : Integrable fun x => g x*f x^2 := by
 simpa [sq,mul_assoc] using h.i (k.mul h.s.continuous)
lemma Go.q (h : Go f) : Integrable fun x => f x^2 := by simpa [sq] using h.i h.s.continuous
lemma Go.d (h : Go f) (v) : Integrable fun x => D f v x^2 := by
 simp only [sq]
 --> ⊢ Integrable (fun x => D f v x * D f v x) volume
 exact ((dc h.s v).mul (dc h.s v)).integrable_of_hasCompactSupport (h.c.fderiv_apply ℝ v).mul_left
lemma Go.m (h : Go f) (k : Sm g) : Go fun x => g x*f x := ⟨k.mul h.s,h.c.mul_left⟩
def HI (f : X → ℝ) (a : ℝ) := Integrable f ∧ ∫ x, f x = a
lemma hi (h : Integrable f) : HI f (∫ x, f x) := ⟨h,rfl⟩
lemma HI.add {a b} (h : HI f a) (k : HI g b) : HI (fun x => f x+g x) (a+b) :=
 ⟨h.1.add k.1,by rw [integral_add h.1 k.1,h.2,k.2]⟩
lemma HI.m {a} (h : HI f a) (c:ℝ) : HI (fun x => c*f x) (c*a) :=
 ⟨h.1.const_mul c,by rw [integral_const_mul,h.2]⟩
lemma HI.le {a b} (h : HI f a) (k : HI g b) (l : ∀ x, f x ≤ g x) : a ≤ b := by
 rw [←h.2,←k.2]; exact integral_mono h.1 k.1 l
lemma HI.eq {a} (h : HI f a) (l : ∀ x, g x=f x) : ∫ x, g x=a := by simp only [l,h.2]
lemma hs {ι} (s : Finset ι) {f : ι → X → ℝ} {a : ι → ℝ} (h : ∀ i∈s, HI (f i) (a i)) : HI (fun x => ∑ i∈s,f i x) (∑ i∈s,a i) := …  -- left out, as it's much like another proof
lemma Go.z (h : Go f) (v) : HI (D f v) 0 := by
 have I : Integrable (fun x => fderiv ℝ f x v) := (dc h.s v).integrable_of_hasCompactSupport (h.c.fderiv_apply ℝ v)
 refine ⟨I,?_⟩
 --> ⊢ ∫ (x : X), D f v x = 0
 have := integral_mul_fderiv_eq_neg_fderiv_mul_of_integrable (μ:=volume) (f:=fun _:X => (1:ℝ)) (g:=f) (v:=v) (by simp) (by simpa using I) (h.i continuous_const) (by intros; fun_prop) (fun x _ => h.s.differentiable (by simp) x)
 --> this : ∫ (x : X), 1 * (fderiv ℝ f x) v = -∫ (x : X), (fderiv ℝ (fun x => 1) x) v * f x
 simpa [D] using this
def G (f : X → ℝ) (i) := ∑ k, ∫ x, D f (ee i k) x^2
lemma Go.gg (h : Go f) (i) : HI (fun x => ∑ k,D f (ee i k) x^2) (G f i) := hs _ fun k _ => hi (h.d _)
lemma reg (h : Go f) (i) (d : X → Space) (sd : ContDiff ℝ (⊤:ℕ∞) d)
 (hd : ∀ x k (t:ℝ), d (x+t•ee i k)=d x+t•EuclideanSpace.single k 1) (t e:ℝ) (ht:0<t) (he:0<e) :
 2*t*(∫ x, ‖d x‖/(‖d x‖^2+e)*f x^2)  ≤  G f i+t^2*∫ x,f x^2 := by
 let s x := √(‖d x‖^2+e)
 have sp x : 0<s x := by positivity
 have s2 x : s x^2=‖d x‖^2+e := sq_sqrt (by positivity)
 let u (k) (x) := d x k/s x
 have su k : Sm (u k) := ContDiff.div (contDiff_euclidean.1 sd k) (((sd.norm_sq ℝ).add contDiff_const).sqrt fun x => by positivity) fun x => (sp x).ne'
 have du k x : D (u k) (ee i k) x=(1-u k x^2)/s x := by
  have a := ld (su k) (ee i k) x
  --> a : HasDerivAt (fun t => u k (x + t • ee i k)) (D (u k) (ee i k) x) 0
  simp only [u,s,hd] at a
  --> a : HasDerivAt (fun t => (d x + t • EuclideanSpace.single k 1).ofLp k / √(‖d x + t • EuclideanSpace.single k 1‖ ^ 2 + e)) (D (fun x => (d x).ofLp k / √(‖d x‖ ^ 2 + e)) (ee i k) x) 0
  have b := ((((hasDerivAt_id' (0:ℝ)).smul_const (EuclideanSpace.single k (1:ℝ))).const_add (d x)).norm_sq.add_const e).sqrt (by positivity)
  --> b : HasDerivAt (fun y => √(‖d x + y • EuclideanSpace.single k 1‖ ^ 2 + e)) (2 * inner ℝ (d x + 0 • EuclideanSpace.single k 1) (1 • EuclideanSpace.single k 1) / (2 * √(‖d x + 0 • EuclideanSpace.single k 1‖ ^ 2 + e))) 0
  have c := ((hasDerivAt_id' (0:ℝ)).const_add (d x k)).fun_div b (by positivity)
  --> c : HasDerivAt (fun y => ((d x).ofLp k + y) / √(‖d x + y • EuclideanSpace.single k 1‖ ^ 2 + e)) ((1 * √(‖d x + 0 • EuclideanSpace.single k 1‖ ^ 2 + e) - ((d x).ofLp k + 0) * (2 * inner ℝ (d x + 0 • EuclideanSpace.single k 1) (1 • EuclideanSpace.single k 1) / (2 * √(‖d x + 0 • EuclideanSpace.single k 1‖ ^ 2 + e)))) / √(‖d x + 0 • EuclideanSpace.single k 1‖ ^ 2 + e) ^ 2) 0
  rw [a.unique (c.congr_of_eventuallyEq (.of_forall fun y => by simp))]
  --> ⊢ (1 * √(‖d x + 0 • EuclideanSpace.single k 1‖ ^ 2 + e) - ((d x).ofLp k + 0) * (2 * inner ℝ (d x + 0 • EuclideanSpace.single k 1) (1 • EuclideanSpace.single k 1) / (2 * √(‖d x + 0 • EuclideanSpace.single k 1‖ ^ 2 + e)))) / √(‖d x + 0 • EuclideanSpace.single k 1‖ ^ 2 + e) ^ 2 = (1 - u k x ^ 2) / s x
  simp [u,s,EuclideanSpace.inner_single_right]
  --> ⊢ (√(‖d x‖ ^ 2 + e) - (d x).ofLp k * (2 * (d x).ofLp k / (2 * √(‖d x‖ ^ 2 + e)))) / √(‖d x‖ ^ 2 + e) ^ 2 = (1 - ((d x).ofLp k / √(‖d x‖ ^ 2 + e)) ^ 2) / √(‖d x‖ ^ 2 + e)
  field_simp
 have cd := sd.continuous
 --> cd : Continuous d
 have := ((hi (h.w (g:=fun x => ‖d x‖/(‖d x‖^2+e)) (cd.norm.div (by fun_prop) fun x => by positivity))).m (2*t)).le (((h.gg i).add ((hi h.q).m (t^2))).add ((hs .univ fun k _ => ((h.m h.s).m (su k)).z (ee i k)).m t)) (fun x => by
  --> x : X
  --> ⊢ 2 * t * (‖d x‖ / (‖d x‖ ^ 2 + e) * f x ^ 2) ≤ ∑ k, D f (ee i k) x ^ 2 + t ^ 2 * f x ^ 2 + t * ∑ i_1, D (fun x => u i_1 x * (f x * f x)) (ee i i_1) x
  have p := sp x
  --> p : 0 < s x
  have l : ‖d x‖ ≤ s x := by nlinarith [s2 x]
  have a : ∑ k,u k x^2 ≤ 1 := by
   simp only [u,div_pow,←Finset.sum_div,←EuclideanSpace.real_norm_sq_eq]
   --> ⊢ ‖d x‖ ^ 2 / s x ^ 2 ≤ 1
   rw [div_le_one (by positivity)]; /-> ⊢ ‖d x‖ ^ 2 ≤ s x ^ 2 -/ linarith [s2 x]
  have b : ‖d x‖/(‖d x‖^2+e) ≤ 1/s x := by
   rw [←s2,div_le_div_iff₀ (by positivity) p]; /-> ⊢ ‖d x‖ * s x ≤ 1 * s x ^ 2 -/ nlinarith
  have a := mul_le_mul_of_nonneg_left a (show 0 ≤ (t^2+t/s x)*f x^2 by positivity)
  --> a : (t ^ 2 + t / s x) * f x ^ 2 * ∑ k, u k x ^ 2 ≤ (t ^ 2 + t / s x) * f x ^ 2 * 1
  have b := mul_le_mul_of_nonneg_left b (show 0 ≤ 2*t*f x^2 by positivity)
  --> b : 2 * t * f x ^ 2 * (‖d x‖ / (‖d x‖ ^ 2 + e)) ≤ 2 * t * f x ^ 2 * (1 / s x)
  have c : 0 ≤ ∑ k,(D f (ee i k) x+t*u k x*f x)^2 := by positivity
  simp only [dm (su _) (h.s.mul h.s),dm h.s h.s,du,Fin.sum_univ_three] at a c ⊢
  --> a : (t ^ 2 + t / s x) * f x ^ 2 * (u 0 x ^ 2 + u 1 x ^ 2 + u 2 x ^ 2) ≤ (t ^ 2 + t / s x) * f x ^ 2 * 1
  --> c : 0 ≤ (D f (ee i 0) x + t * u 0 x * f x) ^ 2 + (D f (ee i 1) x + t * u 1 x * f x) ^ 2 + (D f (ee i 2) x + t * u 2 x * f x) ^ 2
  --> ⊢ … ≤ D f (ee i 0) x ^ 2 + D f (ee i 1) x ^ 2 + D f (ee i 2) x ^ 2 + t ^ 2 * f x ^ 2 + t * ((1 - u 0 x ^ 2) / s x * (f x * f x) + u 0 x * (D f (ee i 0) x * f x + f x * D f (ee i 0) x) + ((1 - u 1 x ^ 2) / s x * (f x * f x) + u 1 x * (D f (ee i 1) x * f x + f x * D f (ee i 1) x)) + ((1 - u 2 x ^ 2) / s x * (f x * f x) + u 2 x * (D f (ee i 2) x * f x + f x * D f (ee i 2) x)))
  linear_combination a+b+c)
 --> this : 2 * t * ∫ (x : X), ‖d x‖ / (‖d x‖ ^ 2 + e) * f x ^ 2 ≤ (G f i + t ^ 2 * ∫ (x : X), f x ^ 2) + t * ∑ i, 0
 simpa using this
lemma base (h : Go f) (i) (d : X → Space) (sd : ContDiff ℝ (⊤:ℕ∞) d)
 (hd : ∀ x k (t:ℝ), d (x+t•ee i k)=d x+t•EuclideanSpace.single k 1) (t:ℝ) (ht:0<t) :
 Integrable (fun x => 1/‖d x‖*f x^2) ∧ (∫ x,1/‖d x‖*f x^2)  ≤  (G f i+t^2*∫ x,f x^2)/(2*t) := by
 set B := (G f i+t^2*∫ x,f x^2)/(2*t)
 --> ⊢ Integrable (fun x => 1 / ‖d x‖ * f x ^ 2) volume ∧ ∫ (x : X), 1 / ‖d x‖ * f x ^ 2 ≤ B
 let F (n:ℕ) (x) := ‖d x‖/(‖d x‖^2+1/(n+1))*f x^2
 have cd := sd.continuous
 --> cd : Continuous d
 have cf := h.s.continuous
 --> cf : Continuous f
 have I n : Integrable (F n) := h.w (cd.norm.div (by fun_prop) fun x => by positivity)
 have P n x : 0 ≤ F n x := by positivity
 have L n : ∫ x,F n x ≤ B := (le_div_iff₀' (by positivity)).2 (reg h i d sd hd t _ ht (by positivity))
 have T x : Tendsto (F · x) atTop (𝓝 (1/‖d x‖*f x^2)) := by
  by_cases z : ‖d x‖=0
  --> z : ‖d x‖ = 0
  · simp [F,z]
  --> z : ¬‖d x‖ = 0
  rw [show 1/‖d x‖=‖d x‖/(‖d x‖^2+0) by rw [add_zero]; /-> ⊢ 1 / ‖d x‖ = ‖d x‖ / ‖d x‖ ^ 2 -/ field_simp]
  --> ⊢ Tendsto (fun x_1 => F x_1 x) atTop (𝓝 (‖d x‖ / (‖d x‖ ^ 2 + 0) * f x ^ 2))
  exact (tendsto_const_nhds.div (tendsto_one_div_add_atTop_nhds_zero_nat.const_add _) (by simpa using z)).mul_const _
 have K : ∫⁻ x,ENNReal.ofReal (1/‖d x‖*f x^2) ≤ ENNReal.ofReal B := by
  rw [lintegral_congr fun x => (ENNReal.tendsto_ofReal (T x)).liminf_eq.symm]
  --> ⊢ ∫⁻ (a : X), liminf (fun a_1 => ENNReal.ofReal (F a_1 a)) atTop ≤ ENNReal.ofReal B
  refine (lintegral_liminf_le' fun n => (I n).aemeasurable.ennreal_ofReal).trans (liminf_le_of_frequently_le' (.of_forall fun n => ?_))
  --> n : ℕ  ⊢ ∫⁻ (a : X), ENNReal.ofReal (F n a) ≤ ENNReal.ofReal B
  rw [←ofReal_integral_eq_lintegral_ofReal (I n) (.of_forall (P n))]
  --> ⊢ ENNReal.ofReal (∫ (x : X), F n x) ≤ ENNReal.ofReal B
  exact ENNReal.ofReal_le_ofReal (L n)
 have p : 0 ≤ᵐ[volume] fun x => 1/‖d x‖*f x^2 := .of_forall fun x => by dsimp; /-> x : X  ⊢ 0 ≤ 1 / ‖d x‖ * f x ^ 2 -/ positivity
 have J : Integrable (fun x => 1/‖d x‖*f x^2) := ⟨Measurable.aestronglyMeasurable (by fun_prop),(hasFiniteIntegral_iff_ofReal p).2 (K.trans_lt (by simp))⟩
 rw [←ofReal_integral_eq_lintegral_ofReal J p] at K
 --> K : ENNReal.ofReal (∫ (x : X), 1 / ‖d x‖ * f x ^ 2) ≤ ENNReal.ofReal B
 exact ⟨J,(ENNReal.ofReal_le_ofReal_iff ((integral_nonneg (P 0)).trans (L 0))).1 K⟩
def C (f : X → ℝ) (i : Fin 14) (a : Space) := ∫ x:X,1/‖x i-a‖*f x^2
lemma Go.b (h : Go f) (i a) (t:ℝ) (ht:0<t) : HI (fun x => 1/‖x i-a‖*f x^2) (C f i a) ∧ C f i a ≤ (G f i+t^2*∫ x,f x^2)/(2*t) :=
 (base h i (fun x => x i-a) (by fun_prop) (by intros; simp [ee]; abel) t ht).imp hi id
lemma Go.p (h : Go f) (i j : Fin 14) (l : j∈Finset.Iio i) (t:ℝ) (ht:0<t) : Integrable (fun x:X => 1/‖x i-x j‖*f x^2) ∧ (∫ x:X,1/‖x i-x j‖*f x^2) ≤ (G f i+t^2*∫ x,f x^2)/(2*t) :=
 base h i (fun x => x i-x j) (by fun_prop) (by intros; simp [ee,(Finset.mem_Iio.1 l).ne]; abel) t ht
def n0 : Space := !₂[0,0,0.451]
def nn : Fin 4 → Space := ![!₂[-3.233,0,-1.085],!₂[3.233,0,-1.085],!₂[0,1.513,1.675],!₂[0,-1.513,1.675]]
def W (p : Space → ℝ) := 3*p (nn 0)+3*p (nn 1)+p (nn 2)+p (nn 3)
lemma Go.W (h : Go f) (i) : HI (fun x => W fun a => 1/‖x i-a‖*f x^2) (W (C f i)) :=
 have b j := (h.b i (nn j) 1 one_pos).1
 ((((b 0).m 3).add ((b 1).m 3)).add (b 2)).add (b 3)
def kv : Space := !₂[π*(500/3233),π*(500/1513),0]
lemma kb : ‖kv‖ ≤ 1.1463 := by
 apply le_of_sq_le_sq _ (by norm_num)
 --> ⊢ ‖kv‖ ^ 2 ≤ 1.1463 ^ 2
 rw [EuclideanSpace.real_norm_sq_eq]
 --> ⊢ ∑ i, kv.ofLp i ^ 2 ≤ 1.1463 ^ 2
 simp [kv,Fin.sum_univ_three]
 --> ⊢ (π * (500 / 3233)) ^ 2 + (π * (500 / 1513)) ^ 2 ≤ 1.1463 ^ 2
 nlinarith [pi_pos,pi_lt_d4]
def th (y : Space) := inner ℝ kv y
lemma lip (y a : Space) (s:ℝ) (h : |s| ≤ |th y-th a|) : 1/‖y-a‖*s^2 ≤ 1.1463*|s| := by
 rw [th,th,←inner_sub_right] at h
 --> h : |s| ≤ |inner ℝ kv (y - a)|
 have := h.trans ((abs_real_inner_le_norm _ _).trans (mul_le_mul_of_nonneg_right kb (norm_nonneg _)))
 --> this : |s| ≤ 1.1463 * ‖y - a‖
 rw [one_div_mul_eq_div]
 --> ⊢ s ^ 2 / ‖y - a‖ ≤ 1.1463 * |s|
 apply div_le_of_le_mul₀ (by positivity) (by positivity)
 --> ⊢ s ^ 2 ≤ 1.1463 * |s| * ‖y - a‖
 nlinarith [abs_nonneg s,sq_abs s]
lemma rest (y) : 7*(1/‖y-n0‖*sin (th y)^2)+W (fun a => 1/‖y-a‖*cos (th y)^2) ≤ 12.186 := by
 have z : th n0=0 := by simp [th,kv,n0,PiLp.inner_apply,Fin.sum_univ_three]
 have w j : cos (th (nn j))=0 := by
  have : th (nn j)=π/2 ∨ th (nn j)= -(π/2) := by
   fin_cases j <;> simp [th,kv,nn,PiLp.inner_apply,Fin.sum_univ_three] <;> first | (left; linarith) | (right; linarith)
  rcases this with h|h <;> simp [h]
 have a := lip y n0 (sin (th y)) (by simpa [z] using abs_sin_sub_sin_le (th y) 0)
 --> a : 1 / ‖y - n0‖ * sin (th y) ^ 2 ≤ 1.1463 * |sin (th y)|
 have b j := lip y (nn j) (cos (th y)) (by simpa [w] using abs_cos_sub_cos_le (th y) (th (nn j)))
 --> b : ∀ (j : Fin 4), 1 / ‖y - nn j‖ * cos (th y) ^ 2 ≤ 1.1463 * |cos (th y)|
 have : 7*|sin (th y)|+8*|cos (th y)| ≤ 10.6302 := by
  apply le_of_sq_le_sq _ (by norm_num)
  --> ⊢ (7 * |sin (th y)| + 8 * |cos (th y)|) ^ 2 ≤ 10.6302 ^ 2
  nlinarith only [sq_nonneg (8*|sin (th y)|-7*|cos (th y)|),sq_abs (sin (th y)),sq_abs (cos (th y)),sin_sq_add_cos_sq (th y)]
 unfold W
 --> ⊢ 7 * (1 / ‖y - n0‖ * sin (th y) ^ 2) + (3 * (fun a => 1 / ‖y - a‖ * cos (th y) ^ 2) (nn 0) + 3 * (fun a => 1 / ‖y - a‖ * cos (th y) ^ 2) (nn 1) + (fun a => 1 / ‖y - a‖ * cos (th y) ^ 2) (nn 2) + (fun a => 1 / ‖y - a‖ * cos (th y) ^ 2) (nn 3)) ≤ 12.186
 linarith [b 0,b 1,b 2,b 3]
def A (f : X → ℝ) (i) := 7*C f i n0+W (C f i)
lemma Go.a (h : Go f) (i) : HI (fun x => 7*(1/‖x i-n0‖*f x^2)+_root_.W fun a => 1/‖x i-a‖*f x^2) (A f i) := ((h.b i n0 1 one_pos).1.m 7).add (h.W i)
lemma att (h : Go f) (n : ∫ x,f x^2=1) (i) (t:ℝ) (ht:0<t) : A f i ≤ 4/t*(G f i+1.315+t^2)+12.186 := by
 have st : Sm fun x => th (x i) := contDiff_const.inner ℝ (by fun_prop)
 have c := h.m st.cos
 --> c : Go fun x => cos (th (x i)) * f x
 have s := h.m st.sin
 --> s : Go fun x => sin (th (x i)) * f x
 have dt (x:X) k : HasDerivAt (fun t:ℝ => th ((x+t•ee i k) i)) (kv k) 0 := by
  simpa [th,ee,inner_add_right,inner_smul_right,EuclideanSpace.inner_single_right] using (hasDerivAt_id' (0:ℝ)).mul_const (kv k)
 have d1 x k := (ld st.cos (ee i k) x).unique (dt x k).cos
 --> d1 : ∀ (x : X) (k : Fin 3), D (fun x => cos (th (x i))) (ee i k) x = -sin (th ((x + 0 • ee i k) i)) * kv.ofLp k
 have d2 x k := (ld st.sin (ee i k) x).unique (dt x k).sin
 --> d2 : ∀ (x : X) (k : Fin 3), D (fun x => sin (th (x i))) (ee i k) x = cos (th ((x + 0 • ee i k) i)) * kv.ofLp k
 have a := ((c.gg i).add (s.gg i)).le ((h.gg i).add ((hi h.q).m 1.315)) (fun x => by
  --> x : X
  --> ⊢ ∑ k, D (fun x => cos (th (x i)) * f x) (ee i k) x ^ 2 + ∑ k, D (fun x => sin (th (x i)) * f x) (ee i k) x ^ 2 ≤ ∑ k, D f (ee i k) x ^ 2 + 1.315 * f x ^ 2
  have k : ‖kv‖^2 ≤ 1.315 := by nlinarith [kb,norm_nonneg kv]
  rw [EuclideanSpace.real_norm_sq_eq] at k
  --> k : ∑ i, kv.ofLp i ^ 2 ≤ 1.315
  have k := mul_le_mul_of_nonneg_right k (sq_nonneg (f x))
  --> k : (∑ i, kv.ofLp i ^ 2) * f x ^ 2 ≤ 1.315 * f x ^ 2
  have e := congrArg (· * ∑ k,(D f (ee i k) x^2+kv k^2*f x^2)) (sin_sq_add_cos_sq (th (x i)))
  --> e : (sin (th (x i)) ^ 2 + cos (th (x i)) ^ 2) * ∑ k, (D f (ee i k) x ^ 2 + kv.ofLp k ^ 2 * f x ^ 2) = 1 * ∑ k, (D f (ee i k) x ^ 2 + kv.ofLp k ^ 2 * f x ^ 2)
  simp only [dm st.cos h.s,dm st.sin h.s,d1,d2,zero_smul,add_zero,Fin.sum_univ_three] at k e ⊢
  --> k : (kv.ofLp 0 ^ 2 + kv.ofLp 1 ^ 2 + kv.ofLp 2 ^ 2) * f x ^ 2 ≤ 1.315 * f x ^ 2
  --> e : … * (D f (ee i 0) x ^ 2 + kv.ofLp 0 ^ 2 * f x ^ 2 + (D f (ee i 1) x ^ 2 + kv.ofLp 1 ^ 2 * f x ^ 2) + (D f (ee i 2) x ^ 2 + kv.ofLp 2 ^ 2 * f x ^ 2)) = 1 * (D f (ee i 0) x ^ 2 + kv.ofLp 0 ^ 2 * f x ^ 2 + (D f (ee i 1) x ^ 2 + kv.ofLp 1 ^ 2 * f x ^ 2) + (D f (ee i 2) x ^ 2 + kv.ofLp 2 ^ 2 * f x ^ 2))
  --> ⊢ (long)
  linear_combination k+e)
 --> a : G (fun x => cos (th (x i)) * f x) i + G (fun x => sin (th (x i)) * f x) i ≤ G f i + 1.315 * ∫ (x : X), f x ^ 2
 have b := ((hi c.q).add (hi s.q)).le (hi h.q) (fun x => by simp only [mul_pow,sin_sq]; /-> x : X  ⊢ cos (th (x i)) ^ 2 * f x ^ 2 + (1 - cos (th (x i)) ^ 2) * f x ^ 2 ≤ f x ^ 2 -/ linarith)
 --> b : (∫ (x : X), (cos (th (x i)) * f x) ^ 2) + ∫ (x : X), (sin (th (x i)) * f x) ^ 2 ≤ ∫ (x : X), f x ^ 2
 have r := (h.a i).le ((((c.b i n0 t ht).1.m 7).add (s.W i)).add ((hi h.q).m 12.186)) (fun x => by
  --> x : X
  --> ⊢ (7 * (1 / ‖x i - n0‖ * f x ^ 2) + W fun a => 1 / ‖x i - a‖ * f x ^ 2) ≤ (7 * (1 / ‖x i - n0‖ * (cos (th (x i)) * f x) ^ 2) + W fun a => 1 / ‖x i - a‖ * (sin (th (x i)) * f x) ^ 2) + 12.186 * f x ^ 2
  have := mul_le_mul_of_nonneg_right (rest (x i)) (sq_nonneg (f x))
  --> this : (7 * (1 / ‖x i - n0‖ * sin (th (x i)) ^ 2) + W fun a => 1 / ‖x i - a‖ * cos (th (x i)) ^ 2) * f x ^ 2 ≤ 12.186 * f x ^ 2
  simp only [W,mul_pow,sin_sq] at this ⊢
  --> this : (7 * (1 / ‖x i - n0‖ * (1 - cos (th (x i)) ^ 2)) + (3 * (1 / ‖x i - nn 0‖ * cos (th (x i)) ^ 2) + 3 * (1 / ‖x i - nn 1‖ * cos (th (x i)) ^ 2) + 1 / ‖x i - nn 2‖ * cos (th (x i)) ^ 2 + 1 / ‖x i - nn 3‖ * cos (th (x i)) ^ 2)) * f x ^ 2 ≤ 12.186 * f x ^ 2
  --> ⊢ (long)
  linear_combination this)
 --> r : A f i ≤ 7 * C (fun x => cos (th (x i)) * f x) i n0 + W (C (fun x => sin (th (x i)) * f x) i) + 12.186 * ∫ (x : X), f x ^ 2
 rw [n] at a b r
 --> a : G (fun x => cos (th (x i)) * f x) i + G (fun x => sin (th (x i)) * f x) i ≤ G f i + 1.315 * 1
 --> b : (∫ (x : X), (cos (th (x i)) * f x) ^ 2) + ∫ (x : X), (sin (th (x i)) * f x) ^ 2 ≤ 1
 --> r : A f i ≤ 7 * C (fun x => cos (th (x i)) * f x) i n0 + W (C (fun x => sin (th (x i)) * f x) i) + 12.186 * 1
 have u := (c.b i n0 t ht).2
 --> u : C (fun x => cos (th (x i)) * f x) i n0 ≤ (G (fun x => cos (th (x i)) * f x) i + t ^ 2 * ∫ (x : X), (cos (th (x i)) * f x) ^ 2) / (2 * t)
 have v j := (s.b i (nn j) t ht).2
 --> v : ∀ (j : Fin 4), C (fun x => sin (th (x i)) * f x) i (nn j) ≤ (G (fun x => sin (th (x i)) * f x) i + t ^ 2 * ∫ (x : X), (sin (th (x i)) * f x) ^ 2) / (2 * t)
 have p : 0 ≤ C (fun x => cos (th (x i))*f x) i n0 := by unfold C; /-> ⊢ 0 ≤ ∫ (x : X), 1 / ‖x i - n0‖ * (fun x => cos (th (x i)) * f x) x ^ 2 -/ positivity
 unfold W at r
 --> r : A f i ≤ … + (3 * C (fun x => sin (th (x i)) * f x) i (nn 0) + 3 * C (fun x => sin (th (x i)) * f x) i (nn 1) + C (fun x => sin (th (x i)) * f x) i (nn 2) + C (fun x => sin (th (x i)) * f x) i (nn 3)) + 12.186 * 1
 linear_combination r+8*u+p+3*v 0+3*v 1+v 2+v 3+4/t*a+4/t*t^2*b
abbrev M := molecule 14 7 nuclei
def V (f : X → ℝ) := ∑ i,∑ j∈Finset.Iio i,∫ x:X,1/‖x i-x j‖*f x^2
lemma Go.v (h : Go f) : HI (fun x => pairSum (fun r => 1/r) x*f x^2) (V f) := by
 simp only [pairSum,Finset.sum_mul]
 --> ⊢ HI (fun x => ∑ x_1, ∑ i < x_1, 1 / ‖x x_1 - x i‖ * f x ^ 2) (V f)
 exact hs _ fun i _ => hs _ fun j l => hi (h.p i j l 1 one_pos).1
lemma go (h : M.IsState f) : Go f := ⟨h.1,h.2.1⟩
lemma en (h : M.IsState f) : M.energy f=1/2*(∑ i,G f i)+V f+(-1)*(∑ i,A f i)+nuclearRepulsion nuclei*1 := by
 have g := go h
 --> g : Go f
 refine (((((hs .univ fun i _ => g.gg i).m (1/2)).add g.v).add ((hs .univ fun i _ => g.a i).m (-1))).add (HI.m ⟨g.q,h.2.2.2⟩ _)).eq fun x => ?_
 --> x : X
 --> ⊢ kinetic M.mass f x + M.potential x * f x ^ 2 = 1 / 2 * ∑ i, ∑ k, D f (ee i k) x ^ 2 + pairSum (fun r => 1 / r) x * f x ^ 2 + -1 * ∑ i, (7 * (1 / ‖x i - n0‖ * f x ^ 2) + W fun a => 1 / ‖x i - a‖ * f x ^ 2) + nuclearRepulsion nuclei * f x ^ 2
 have a i : 7*(1/‖x i-n0‖*f x^2)+W (fun a => 1/‖x i-a‖*f x^2)=(nuclei.map fun n => n.1/‖x i-n.2‖).sum*f x^2 := by
  simp [W,nuclei,nn,n0]; /-> ⊢ 7 * (‖x i - !₂[0, 0, 0.451]‖⁻¹ * f x ^ 2) + (3 * (‖x i - !₂[-3.233, 0, -1.085]‖⁻¹ * f x ^ 2) + 3 * (‖x i - !₂[3.233, 0, -1.085]‖⁻¹ * f x ^ 2) + ‖x i - !₂[0, 1.513, 1.675]‖⁻¹ * f x ^ 2 + ‖x i - !₂[0, -1.513, 1.675]‖⁻¹ * f x ^ 2) = (3 / ‖x i - !₂[-3.233, 0, -1.085]‖ + (7 / ‖x i - !₂[0, 0, 0.451]‖ + (3 / ‖x i - !₂[3.233, 0, -1.085]‖ + (‖x i - !₂[0, 1.513, 1.675]‖⁻¹ + ‖x i - !₂[0, -1.513, 1.675]‖⁻¹)))) * f x ^ 2 -/ ring
 simp only [a]
 --> ⊢ … = … + -1 * ∑ x_1, (List.map (fun n => n.1 / ‖x x_1 - n.2‖) nuclei).sum * f x ^ 2 + nuclearRepulsion nuclei * f x ^ 2
 simp only [kinetic,M,molecule,coulomb,pairSum,D,ee,←Finset.sum_mul,Finset.sum_sub_distrib,←Finset.sum_div]
 ring
lemma ex : ∃ f, Go f ∧ Pauli 7 f ∧ 0<∫ x,f x^2 := by
 let p : X := fun i => EuclideanSpace.single 0 (i.val:ℝ)
 let b : ContDiffBump (0:Space) := ⟨‖p‖+1,‖p‖+2,by positivity,by linarith⟩
 let f (x:X) := (Matrix.vandermonde fun i => x i 0).det*∏ i,b (x i)
 have g : Go f := by
  constructor
  --> ⊢ Sm f
  · apply ContDiff.mul
    --> ⊢ ContDiff ℝ ↑⊤ fun x => (Matrix.vandermonde fun i => (x i).ofLp 0).det
    · simp only [Matrix.det_apply',Matrix.vandermonde_apply]
      --> ⊢ ContDiff ℝ ↑⊤ fun x => ∑ σ, ↑↑(Equiv.Perm.sign σ) * ∏ i, (x (σ i)).ofLp 0 ^ ↑i
      exact ContDiff.sum fun _ _ => contDiff_const.mul (contDiff_prod fun _ _ => by fun_prop)
    --> ⊢ ContDiff ℝ ↑⊤ fun x => ∏ i, ↑b (x i)
    · exact contDiff_prod fun _ _ => b.contDiff.comp (by fun_prop)
  --> ⊢ HasCompactSupport f
  · refine HasCompactSupport.intro (isCompact_univ_pi fun _ => b.hasCompactSupport) fun x hx => ?_
    --> x : X;  hx : x ∉ Set.univ.pi fun x => tsupport ↑b  ⊢ f x = 0
    simp only [Set.mem_univ_pi,not_forall] at hx
    --> hx : ∃ x_1, x x_1 ∉ tsupport ↑b
    obtain ⟨i,h⟩ := hx
    --> i : Fin 14;  h : x i ∉ tsupport ↑b
    exact mul_eq_zero_of_right _ (Finset.prod_eq_zero (Finset.mem_univ i) (image_eq_zero_of_notMem_tsupport h))
 refine ⟨f,g,fun i j h _ x => ?_,?_⟩
 --> i j : Fin 14;  h : i ≠ j;  x✝ : ↑i < 7 ↔ ↑j < 7;  x : Fin 14 → Space
 --> ⊢ f (x ∘ ⇑(Equiv.swap i j)) = -f x
 · have a := Matrix.det_permute (Equiv.swap i j) (Matrix.vandermonde fun i => x i 0)
   --> a : ((Matrix.vandermonde fun i => (x i).ofLp 0).submatrix (⇑(Equiv.swap i j)) id).det = ↑↑(Equiv.Perm.sign (Equiv.swap i j)) * (Matrix.vandermonde fun i => (x i).ofLp 0).det
   have c := Equiv.prod_comp (Equiv.swap i j) fun i => b (x i)
   --> c : ∏ i_1, ↑b (x ((Equiv.swap i j) i_1)) = ∏ i, ↑b (x i)
   refine (congrArg₂ (·*·) a c).trans ?_
   --> ⊢ ↑↑(Equiv.Perm.sign (Equiv.swap i j)) * (Matrix.vandermonde fun i => (x i).ofLp 0).det * ∏ i, ↑b (x i) = -f x
   simp [f,h]
 --> ⊢ 0 < ∫ (x : X), f x ^ 2
 · refine integral_pos_of_integrable_nonneg_nonzero (x:=p) (g.s.continuous.pow 2) g.q (fun x => sq_nonneg _) (pow_ne_zero _ (mul_ne_zero ?_ ?_))
   --> ⊢ (Matrix.vandermonde fun i => (p i).ofLp 0).det ≠ 0
   · rw [Matrix.det_vandermonde_ne_zero_iff]; intro i j h; /-> i j : Fin 14;  h : (fun i => (p i).ofLp 0) i = (fun i => (p i).ofLp 0) j  ⊢ i = j -/ simpa [p,Fin.val_inj] using h
   --> ⊢ ∏ i, ↑b (p i) ≠ 0
   · refine Finset.prod_ne_zero_iff.2 fun i _ => ?_
     --> i : Fin 14;  x✝ : i ∈ Finset.univ
     rw [b.one_of_mem_closedBall (mem_closedBall_zero_iff.2 ((norm_le_pi_norm p i).trans (lt_add_one _).le))]; /-> ⊢ 1 ≠ 0 -/ simp
lemma flat : ∃ f, M.IsState f ∧ ∀ i,G f i ≤ 1e-10 := by
 obtain ⟨f,g,p,n⟩ := ex
 --> f : X → ℝ;  g : Go f;  p : Pauli 7 f;  n : 0 < ∫ (x : X), f x ^ 2
 set N := ∫ x,f x^2
 have E i : ∀ᶠ r:ℝ in 𝓝 0, r^2*G f i/N<1e-10 := (Continuous.tendsto (by fun_prop) 0).eventually_lt_const (by norm_num)
 obtain ⟨r,rp,l⟩ := (eventually_all.2 E).exists_gt
 --> r : ℝ;  rp : 0 < r;  l : ∀ (i : Fin 14), r ^ 2 * G f i / N < 1e-10
 obtain ⟨q,qp,S⟩ : ∃ q:ℝ,0<q ∧ ∀ u:X → ℝ,∫ x,u (r•x)=q*∫ x,u x :=
  ⟨_,by positivity,fun u => Measure.integral_comp_smul volume u r⟩
 obtain ⟨c,c2⟩ : ∃ c:ℝ,c^2=1/(q*N) := ⟨_,sq_sqrt (by positivity)⟩
 have s : Sm fun x => c*f (r•x) := contDiff_const.mul (g.s.comp (by fun_prop))
 refine ⟨_,⟨s,(g.c.comp_smul rp.ne').mul_left,fun i j a b x => ?_,?_⟩,fun i => le_trans (le_of_eq ?_) (l i).le⟩
 --> i j : Fin 14;  a : i ≠ j;  b : ↑i < 7 ↔ ↑j < 7;  x : Fin 14 → Space
 --> ⊢ (fun x => c * f (r • x)) (x ∘ ⇑(Equiv.swap i j)) = -(fun x => c * f (r • x)) x
 · exact (congrArg (c*·) (p i j a b (r•x))).trans (mul_neg _ _)
 --> ⊢ ∫ (x : Fin 14 → Space), (c * f (r • x)) ^ 2 = 1
 · simp only [mul_pow,integral_const_mul,S (fun x => f x^2),c2]
   --> ⊢ 1 / (q * N) * (q * ∫ (x : X), f x ^ 2) = 1
   exact one_div_mul_cancel (by positivity)
 --> i : Fin 14  ⊢ G (fun x => c * f (r • x)) i = r ^ 2 * G f i / N
 · have d v x : D (fun x => c*f (r•x)) v x=c*r*D f v (r•x) := by
    have a := (ld g.s (r•v) (r•x)).const_mul c
    --> a : HasDerivAt (fun y => c * f (r • x + y • r • v)) (c * D f (r • v) (r • x)) 0
    rw [(ld s v x).unique (a.congr_of_eventuallyEq (.of_forall fun t => by simp only [smul_add,smul_comm r t]))]
    --> ⊢ c * D f (r • v) (r • x) = c * r * D f v (r • x)
    simp [D,mul_assoc]
   have e v := S fun x => D f v x^2
   --> e : ∀ (v : X), ∫ (x : X), D f v (r • x) ^ 2 = q * ∫ (x : X), D f v x ^ 2
   simp only [G,d,mul_pow,integral_const_mul,e,c2,←Finset.mul_sum]
   --> ⊢ 1 / (q * N) * r ^ 2 * (q * ∑ i_1, ∫ (x : X), D f (ee i i_1) x ^ 2) = (r ^ 2 * ∑ k, ∫ (x : X), D f (ee i k) x ^ 2) / N
   field_simp
lemma vp : 0 ≤ V f := by unfold V; /-> ⊢ 0 ≤ ∑ i, ∑ j < i, ∫ (x : X), 1 / ‖x i - x j‖ * f x ^ 2 -/ positivity
lemma su {a b : Fin 14 → ℝ} (c d:ℝ) (h : ∀ i,a i ≤ c*b i+d) : ∑ i,a i ≤ c*∑ i,b i+14*d := by
 simpa [Finset.sum_add_distrib,Finset.mul_sum] using Finset.sum_le_sum (s:=.univ) fun i _ => h i
lemma low (h : M.IsState f) : V f+nuclearRepulsion nuclei-627.82 ≤ M.energy f := by
 have := su (a:=A f) (b:=G f) (1/2) 44.844 fun i => by linarith [att (go h) h.2.2.2 i 8 (by norm_num)]
 --> this : ∑ i, A f i ≤ 1 / 2 * ∑ i, G f i + 14 * 44.844
 linarith [en h]
lemma gr : M.groundEnergy ≤ nuclearRepulsion nuclei+0.01 := by
 obtain ⟨f,h,l⟩ := flat
 --> f : (Fin 14 → Space) → ℝ;  h : M.IsState f;  l : ∀ (i : Fin 14), G f i ≤ 1e-10
 have a : M.groundEnergy ≤ M.energy f := csInf_le ⟨nuclearRepulsion nuclei-628,by rintro _ ⟨g,k,rfl⟩; linarith [low k,@vp g]⟩ ⟨f,h,rfl⟩
 have b := su (a:=G f) (b:=G f) 0 1e-10 fun i => by linarith [l i]
 --> b : ∑ i, G f i ≤ 0 * ∑ i, G f i + 14 * 1e-10
 have c : 0 ≤ ∑ i,A f i := by unfold A W C; /-> ⊢ 0 ≤ ∑ i, ((7 * ∫ (x : X), 1 / ‖x i - n0‖ * f x ^ 2) + ((((3 * ∫ (x : X), 1 / ‖x i - nn 0‖ * f x ^ 2) + 3 * ∫ (x : X), 1 / ‖x i - nn 1‖ * f x ^ 2) + ∫ (x : X), 1 / ‖x i - nn 2‖ * f x ^ 2) + ∫ (x : X), 1 / ‖x i - nn 3‖ * f x ^ 2)) -/ positivity
 have d : V f ≤ ∑ i:Fin 14,∑ j:Fin 14,(1e-5:ℝ) := Finset.sum_le_sum fun i _ => by
  --> i : Fin 14;  x✝ : i ∈ Finset.univ  ⊢ ∑ j < i, ∫ (x : X), 1 / ‖x i - x j‖ * f x ^ 2 ≤ ∑ j, 1e-5
  refine le_trans (Finset.sum_le_sum fun j m => ?_) (Finset.sum_le_sum_of_subset_of_nonneg (Finset.subset_univ (Finset.Iio i)) (by intros; /-> a✝¹ : i✝ ∈ Finset.univ;  a✝ : i✝ ∉ Finset.Iio i  ⊢ 0 ≤ 1e-5 -/ norm_num))
  --> j : Fin 14;  m : j ∈ Finset.Iio i  ⊢ ∫ (x : X), 1 / ‖x i - x j‖ * f x ^ 2 ≤ 1e-5
  refine ((go h).p i j m 1e-5 (by norm_num)).2.trans ?_
  --> ⊢ (G f i + 1e-5 ^ 2 * ∫ (x : X), f x ^ 2) / (2 * 1e-5) ≤ 1e-5
  rw [h.2.2.2,div_le_iff₀ (by norm_num)]; /-> ⊢ G f i + 1e-5 ^ 2 * 1 ≤ 1e-5 * (2 * 1e-5) -/ linarith [l i]
 norm_num at d
 --> d : V f ≤ 49 / 25000
 linarith [en h]
lemma mp (h : ∀ x,0 ≤ g x) : 0 ≤ mean g f := integral_nonneg fun x => mul_nonneg (h x) (sq_nonneg _)
lemma pp (x y:X) : 0 ≤ ∑ i,∑ j,1/‖x i-y j‖ := by positivity
lemma both (h : M.IsState f) (e : M.energy f ≤ M.groundEnergy+0.01) : mean (pairSum fun r => 1/r) f-directEnergy f∈Set.Icc (-1714.6) 627.9 := by
 have g := go h
 --> g : Go f
 have v : mean (pairSum fun r => 1/r) f=V f := g.v.2
 have p : 0 ≤ directEnergy f := div_nonneg (mp fun x => mp (pp x)) zero_le_two
 have a := su (a:=A f) (b:=G f) (1/4) 76.515 fun i => by linarith [att g h.2.2.2 i 16 (by norm_num)]
 --> a : ∑ i, A f i ≤ 1 / 4 * ∑ i, G f i + 14 * 76.515
 have b y : ∑ j,C f j y ≤ 244.94 := by
  have := su (a:=(C f · y)) (b:=G f) (1/35) 8.75 fun j => by
   --> j : Fin 14  ⊢ C f j y ≤ 1 / 35 * G f j + 8.75
   refine (g.b j y 17.5 (by norm_num)).2.trans ?_
   --> ⊢ (G f j + 17.5 ^ 2 * ∫ (x : X), f x ^ 2) / (2 * 17.5) ≤ 1 / 35 * G f j + 8.75
   rw [h.2.2.2,div_le_iff₀ (by norm_num)]; /-> ⊢ G f j + 17.5 ^ 2 * 1 ≤ (1 / 35 * G f j + 8.75) * (2 * 17.5) -/ linarith
  --> this : ∑ i, C f i y ≤ 1 / 35 * ∑ i, G f i + 14 * 8.75
  linarith [gr,en h,@vp f]
 have c (x:X) : mean (fun y => ∑ i,∑ j,1/‖x i-y j‖) f ≤ 3429.2 := by
  have : mean (fun y => ∑ i,∑ j,1/‖x i-y j‖) f=∑ i,∑ j,C f j (x i) :=
   (hs .univ fun i _ => hs .univ fun j _ => (g.b j (x i) 1 one_pos).1).eq fun y => by simp only [Finset.sum_mul,norm_sub_rev]
  rw [this]
  --> ⊢ ∑ i, ∑ j, C f j (x i) ≤ 3429.2
  exact (Finset.sum_le_sum fun i _ => b (x i)).trans (by norm_num)
 have d : mean (fun x:X => mean (fun y => ∑ i,∑ j,1/‖x i-y j‖) f) f ≤ ∫ x,3429.2*f x^2 :=
  integral_mono_of_nonneg (.of_forall fun x => mul_nonneg (mp (pp x)) (sq_nonneg _)) (g.q.const_mul _) (.of_forall fun x => mul_le_mul_of_nonneg_right (c x) (sq_nonneg _))
 rw [integral_const_mul,h.2.2.2] at d
 --> d : mean (fun x => mean (fun y => ∑ i, ∑ j, 1 / ‖x i - y j‖) f) f ≤ 3429.2 * 1
 unfold directEnergy at *
 --> p : 0 ≤ mean (fun x => mean (fun y => ∑ i, ∑ j, 1 / ‖x i - y j‖) f) f / 2
 --> ⊢ mean (pairSum fun r => 1 / r) f - mean (fun x => mean (fun y => ∑ i, ∑ j, 1 / ‖x i - y j‖) f) f / 2 ∈ Set.Icc (-1714.6) 627.9
 constructor <;> linarith [@vp f,low h,gr]
theorem main : Facts → Claim (-1714.6) ∧ ¬Claim (627.91) := by
 intro _
 --> a✝ : Facts
 let S := {a:ℝ | ∃ ε>0,∀ f,M.IsState f → M.energy f ≤ M.groundEnergy+ε → a ≤ mean (pairSum fun r => 1/r) f-directEnergy f}
 have m : -1714.6∈S := ⟨0.01,by norm_num,fun f h e => (both h e).1⟩
 have u : ∀ a∈S,a ≤ 627.9 := by
  rintro a ⟨e,p,H⟩
  --> a e : ℝ;  p : e > 0
  --> H : ∀ (f : (Fin 14 → Space) → ℝ), M.IsState f → M.energy f ≤ M.groundEnergy + e → a ≤ mean (pairSum fun r => 1 / r) f - directEnergy f
  obtain ⟨g,k,_⟩ := flat
  --> g : (Fin 14 → Space) → ℝ;  k : M.IsState g;  right✝ : ∀ (i : Fin 14), G g i ≤ 1e-10
  obtain ⟨_,⟨f,h,rfl⟩,l⟩ := Real.lt_sInf_add_pos (s:=M.energy '' {f | M.IsState f}) ⟨_,g,k,rfl⟩ (show 0 < min e 0.01 by positivity)
  --> f : (Fin 14 → Space) → ℝ;  h : f ∈ {f | M.IsState f}
  --> l : M.energy f < sInf (M.energy '' {f | M.IsState f}) + min e 1e-2
  change _<M.groundEnergy+_ at l
  --> l : M.energy f < M.groundEnergy + min e 1e-2
  exact (H f h (by linarith [min_le_left e 0.01])).trans (both h (by linarith [min_le_right e 0.01])).2
 exact ⟨le_csSup ⟨_,u⟩ m,not_le.2 ((csSup_le ⟨_,m⟩ u).trans_lt (by norm_num))⟩
end
```
